# MgSiNH₅: total scattering: bounds proved in Lean

## Problem

I want rigorous lower and upper bounds on the total X-ray scattering intensity, averaged over orientations, in the ground state of the molecule MgSiNH₅ (SMILES N[SiH2][MgH]). That is the mean of Σ sin(q rᵢⱼ)/(q rᵢⱼ) over all i and j, where each term with i = j counts as 1 and q = 0.74 bohr⁻¹. The Hamiltonian is the nonrelativistic Coulomb one, with fixed point nuclei, whose positions the Lean file below gives in bohr. If the lowest level is degenerate, I want the least value over its real wave functions.

## Result

The exact value is between 0 and 1444.000000000001.

## The claim in Lean 4

```lean
import Mathlib

open MeasureTheory

abbrev Space := EuclideanSpace ℝ (Fin 3)

/-- `N` quantum particles: their masses, their potential energy, and a condition on their wave function. -/
structure Particles (N : ℕ) where
  mass : Fin N → ℝ
  potential : (Fin N → Space) → ℝ
  Allowed : ((Fin N → Space) → ℝ) → Prop

def Particles.IsState {N : ℕ} (S : Particles N) (ψ : (Fin N → Space) → ℝ) : Prop :=
  ContDiff ℝ (⊤ : ℕ∞) ψ ∧ HasCompactSupport ψ ∧ S.Allowed ψ ∧ ∫ x, ψ x ^ 2 = 1

noncomputable def kinetic {N : ℕ} (mass : Fin N → ℝ) (ψ : (Fin N → Space) → ℝ)
    (x : Fin N → Space) : ℝ :=
  ∑ i, ∑ k, fderiv ℝ ψ x (Pi.single i (EuclideanSpace.single k 1)) ^ 2 / (2 * mass i)

noncomputable def Particles.energy {N : ℕ} (S : Particles N) (ψ : (Fin N → Space) → ℝ) : ℝ :=
  ∫ x, (kinetic S.mass ψ x + S.potential x * ψ x ^ 2)

noncomputable def Particles.groundEnergy {N : ℕ} (S : Particles N) : ℝ :=
  sInf (S.energy '' {ψ | S.IsState ψ})

/-- The Pauli principle for electrons, of which the first `up` have spin up and the rest spin down. -/
def Pauli {N : ℕ} (up : ℕ) (ψ : (Fin N → Space) → ℝ) : Prop :=
  ∀ i j : Fin N, i ≠ j → (i.val < up ↔ j.val < up) → ∀ x, ψ (x ∘ Equiv.swap i j) = -ψ x

/-- The Coulomb energy of electrons at `x`, among nuclei given as (charge, position). -/
noncomputable def coulomb {N : ℕ} (nuclei : List (ℝ × Space)) (x : Fin N → Space) : ℝ :=
  ∑ i, ((∑ j ∈ Finset.Iio i, 1 / ‖x i - x j‖) - (nuclei.map fun n => n.1 / ‖x i - n.2‖).sum)

/-- The Coulomb repulsion of the nuclei, with each pair counted once. -/
noncomputable def nuclearRepulsion : List (ℝ × Space) → ℝ
  | [] => 0
  | n :: rest => (rest.map fun m => n.1 * m.1 / ‖n.2 - m.2‖).sum + nuclearRepulsion rest

/-- `N` electrons, `up` of them with spin up, among fixed nuclei. -/
noncomputable def molecule (N up : ℕ) (nuclei : List (ℝ × Space)) : Particles N where
  mass _ := 1
  potential x := coulomb nuclei x + nuclearRepulsion nuclei
  Allowed := Pauli up

/-- The same particles, with a further condition on their wave function. -/
def Particles.restrict {N : ℕ} (S : Particles N) (P : ((Fin N → Space) → ℝ) → Prop) : Particles N :=
  { S with Allowed := fun ψ => S.Allowed ψ ∧ P ψ }

/-- The same particles, with `V` added to their potential energy. -/
def Particles.perturb {N : ℕ} (S : Particles N) (V : (Fin N → Space) → ℝ) : Particles N :=
  { S with potential := fun x => S.potential x + V x }

/-- The energy levels, by the min-max principle. They are counted from 0, with multiplicity. -/
noncomputable def Particles.level {N : ℕ} (S : Particles N) (k : ℕ) : ℝ :=
  sInf {E | ∃ ψ : Fin (k + 1) → (Fin N → Space) → ℝ, ∀ c : Fin (k + 1) → ℝ, ∑ a, c a ^ 2 = 1 →
    S.IsState (∑ a, c a • ψ a) ∧ S.energy (∑ a, c a • ψ a) ≤ E}

noncomputable def mean {N : ℕ} (f ψ : (Fin N → Space) → ℝ) : ℝ :=
  ∫ x, f x * ψ x ^ 2

/-- The value of `A` in the ground state, or its least value if there are several: the lower limit of
`A ψ` as the energy of `ψ` tends to the lowest. -/
noncomputable def Particles.groundValue {N : ℕ} (S : Particles N) (A : ((Fin N → Space) → ℝ) → ℝ) : ℝ :=
  sSup {a | ∃ ε > 0, ∀ ψ, S.IsState ψ → S.energy ψ ≤ S.groundEnergy + ε → a ≤ A ψ}

noncomputable def nuclei : List (ℝ × Space) :=
  [(7, !₂[-0.141, -2.153, 1.689]), (14, !₂[0.04, 1.169, 1.455]), (12, !₂[-0.065, 0.209, -3.09]),
   (1, !₂[1.367, -3.096, 0.976]), (1, !₂[-0.498, -2.879, 3.422]), (1, !₂[-2.129, 1.896, 3.087]),
   (1, !₂[2.236, 2.086, 3.004]), (1, !₂[0.24, -1.811, -5.604])]

noncomputable def quantity : ℝ :=
  (molecule 38 19 nuclei).groundValue (mean fun x => ∑ i, ∑ j, Real.sinc (0.74 * ‖x i - x j‖))

def Claim (bound : ℝ) : Prop :=
  bound ≤ quantity
```

No numerical facts are assumed, so `Facts` below is just `True`.

## Proof

Comments that start with `-->` or `/->` are Lean's own output: what is new in the first goal and its hypotheses before the next tactic, apart from very long entries. In them, … is a subterm that hasn't changed since that goal or hypothesis was last shown.

```lean
section
open Real Set
noncomputable def W (a z s : ℝ) := exp (-s) * cos (a*z/√s)
lemma bc {X} [MeasureSpace X] {f g : X → ℝ} (h : Integrable f) (k : Measurable g) :
    Integrable fun x => f x * cos (g x) :=
  h.mul_bdd (c:=1) k.cos.aestronglyMeasurable (.of_forall fun _ => abs_cos_le_one _)
lemma g1 : Integrable fun x : ℝ => exp (-x^2) := by
  simpa using integrable_exp_neg_mul_sq one_pos
lemma pol (r t : ℝ) : (r*cos t)^2+(r*sin t)^2=r^2 := by
  linear_combination r^2*cos_sq_add_sin_sq t
lemma ang (a : ℝ) : ∫ t in Ioo (-π) π, max (sin t) 0*cos (a*cos t) = 2*sinc a := …  -- left out, as it's proved elsewhere
lemma rad (f : ℝ → ℝ) : ∫ p : ℝ×ℝ, f (p.1^2+p.2^2) = (∫ r, max r 0*f (r^2)) * ∫ _ in Ioo (-π) π, (1:ℝ) := by
  rw [← integral_comp_polarCoord_symm, ← setIntegral_eq_integral_of_forall_compl_eq_zero (s:=Ioi (0:ℝ)) (μ:=volume) (f:=fun r => max r 0*f (r^2)) (by intro x h; simp_all), ← setIntegral_prod_mul]
  --> ⊢ ∫ (p : ℝ × ℝ) in polarCoord.target, p.1 • f ((↑polarCoord.symm p).1 ^ 2 + (↑polarCoord.symm p).2 ^ 2) = ∫ (z : ℝ × ℝ) in Ioi 0 ×ˢ Ioo (-π) π, max z.1 0 * f (z.1 ^ 2) * 1 ∂volume.prod volume
  refine setIntegral_congr_fun polarCoord.open_target.measurableSet fun p h => ?_
  --> p : ℝ × ℝ;  h : p ∈ polarCoord.target
  --> ⊢ p.1 • f ((↑polarCoord.symm p).1 ^ 2 + (↑polarCoord.symm p).2 ^ 2) = max p.1 0 * f (p.1 ^ 2) * 1
  have h : 0<p.1 := h.1
  simp [pol,h.le]
lemma two (a : ℝ) : ∫ z, ∫ r, max r 0*W a z (z^2+r^2) = (∫ r in Ioi (0:ℝ), r^2*exp (-r^2))*(2*sinc a) := by
  rw [integral_integral, ← Measure.volume_eq_prod, ← integral_comp_polarCoord_symm, ← ang, ← setIntegral_prod_mul]
  --> ⊢ ∫ (p : ℝ × ℝ) in polarCoord.target, p.1 • (max (↑polarCoord.symm p).2 0 * W a (↑polarCoord.symm p).1 ((↑polarCoord.symm p).1 ^ 2 + (↑polarCoord.symm p).2 ^ 2)) = ∫ (z : ℝ × ℝ) in Ioi 0 ×ˢ Ioo (-π) π, z.1 ^ 2 * rexp (-z.1 ^ 2) * (max (sin z.2) 0 * cos (a * cos z.2)) ∂volume.prod volume
  · refine setIntegral_congr_fun polarCoord.open_target.measurableSet fun p h => ?_
    --> p : ℝ × ℝ;  h : p ∈ polarCoord.target
    --> ⊢ … = p.1 ^ 2 * rexp (-p.1 ^ 2) * (max (sin p.2) 0 * cos (a * cos p.2))
    have h : 0<p.1 := h.1
    have m : max (p.1*sin p.2) 0=p.1*max (sin p.2) 0 := by simp [mul_max_of_nonneg _ _ h.le]
    simp only [polarCoord_symm_apply,pol,W,sqrt_sq h.le,m,smul_eq_mul]
    --> ⊢ p.1 * (p.1 * max (sin p.2) 0 * (rexp (-p.1 ^ 2) * cos (a * (p.1 * cos p.2) / p.1))) = …
    field_simp
  --> ⊢ Integrable (Function.uncurry fun z r => max r 0 * W a z (z ^ 2 + r ^ 2)) (volume.prod volume)
  · have h : Integrable fun r : ℝ => max r 0*exp (-r^2) := by
      simpa [max_mul_of_nonneg _ _ (exp_nonneg _)] using (integrable_mul_exp_neg_mul_sq one_pos).pos_part
    refine (bc (X:=ℝ×ℝ) (g1.mul_prod h) (g:=fun p => a*p.1/√(p.1^2+p.2^2)) (by fun_prop)).congr (.of_forall fun p => ?_)
    --> p : ℝ × ℝ
    --> ⊢ (fun x => rexp (-x.1 ^ 2) * (max x.2 0 * rexp (-x.2 ^ 2)) * cos (a * x.1 / √(x.1 ^ 2 + x.2 ^ 2))) p = Function.uncurry (fun z r => max r 0 * W a z (z ^ 2 + r ^ 2)) p
    simp only [Function.uncurry,W,neg_add,exp_add]; /-> ⊢ rexp (-p.1 ^ 2) * (max p.2 0 * rexp (-p.2 ^ 2)) * cos (a * p.1 / √(p.1 ^ 2 + p.2 ^ 2)) = max p.2 0 * (rexp (-p.1 ^ 2) * rexp (-p.2 ^ 2) * cos (a * p.1 / √(p.1 ^ 2 + p.2 ^ 2))) -/ ring
lemma three : ∃ C : ℝ, ∀ a, ∫ x : Space, W a (x 0) (‖x‖^2) = C*sinc a := by
  refine ⟨(∫ r in Ioi (0:ℝ), r^2*exp (-r^2))*2*∫ _ in Ioo (-π) π, (1:ℝ), fun a => ?_⟩
  --> a : ℝ  ⊢ … = ((∫ (r : ℝ) in Ioi 0, r ^ 2 * rexp (-r ^ 2)) * 2 * ∫ (x : ℝ) in Ioo (-π) π, 1) * sinc a
  let e : Space ≃ᵐ ℝ×ℝ×ℝ := (MeasurableEquiv.toLp 2 _).symm.trans
    ((MeasurableEquiv.piFinSuccAbove (fun _ : Fin 3 => ℝ) 0).trans ((MeasurableEquiv.refl ℝ).prodCongr .finTwoArrow))
  have m : MeasurePreserving e := (((MeasurePreserving.id volume).prod (volume_preserving_finTwoArrow ℝ)).comp
    (volume_preserving_piFinSuccAbove (fun _ : Fin 3 => ℝ) 0)).comp (PiLp.volume_preserving_ofLp _)
  trans ∫ p : ℝ×ℝ×ℝ, W a p.1 (p.1^2+(p.2.1^2+p.2.2^2))
  --> ⊢ ∫ (x : Space), W a (x.ofLp 0) (‖x‖ ^ 2) = ∫ (p : ℝ × ℝ × ℝ), W a p.1 (p.1 ^ 2 + (p.2.1 ^ 2 + p.2.2 ^ 2))
  · rw [← m.integral_comp']
    --> ⊢ … = ∫ (x : Space), W a (e x).1 ((e x).1 ^ 2 + ((e x).2.1 ^ 2 + (e x).2.2 ^ 2)) ∂volume
    congr 1; ext x
    --> x : Space  ⊢ W a (x.ofLp 0) (‖x‖ ^ 2) = W a (e x).1 ((e x).1 ^ 2 + ((e x).2.1 ^ 2 + (e x).2.2 ^ 2))
    rw [EuclideanSpace.real_norm_sq_eq,Fin.sum_univ_three,add_assoc]; /-> ⊢ W a (x.ofLp 0) (x.ofLp 0 ^ 2 + (x.ofLp 1 ^ 2 + x.ofLp 2 ^ 2)) = … -/ rfl
  --> ⊢ ∫ (p : ℝ × ℝ × ℝ), W a p.1 (p.1 ^ 2 + (p.2.1 ^ 2 + p.2.2 ^ 2)) = …
  rw [Measure.volume_eq_prod,integral_prod]
  --> ⊢ ∫ (x : ℝ) (y : ℝ × ℝ), W a (x, y).1 ((x, y).1 ^ 2 + ((x, y).2.1 ^ 2 + (x, y).2.2 ^ 2)) = …
  · simp only [fun z => rad fun s => W a z (z^2+s)]
    --> ⊢ ∫ (x : ℝ), (∫ (r : ℝ), max r 0 * W a x (x ^ 2 + r ^ 2)) * ∫ (x : ℝ) in Ioo (-π) π, 1 = …
    rw [integral_mul_const,two]; /-> ⊢ … * (2 * sinc a) * ∫ (x : ℝ) in Ioo (-π) π, 1 = ((∫ (r : ℝ) in Ioi 0, r ^ 2 * rexp (-r ^ 2)) * 2 * ∫ (x : ℝ) in Ioo (-π) π, 1) * sinc a -/ ring
  --> ⊢ Integrable (fun p => W a p.1 (p.1 ^ 2 + (p.2.1 ^ 2 + p.2.2 ^ 2))) (volume.prod volume)
  · simp only [W,neg_add,exp_add]
    --> ⊢ Integrable (fun p => rexp (-p.1 ^ 2) * (rexp (-p.2.1 ^ 2) * rexp (-p.2.2 ^ 2)) * cos (a * p.1 / √(p.1 ^ 2 + (p.2.1 ^ 2 + p.2.2 ^ 2)))) (volume.prod volume)
    exact bc (X:=ℝ×ℝ×ℝ) (g1.mul_prod (g1.mul_prod g1)) (by fun_prop)
lemma psd (y : Fin 38 → Space) : 0 ≤ ∑ i, ∑ j, sinc ‖y i-y j‖ := …  -- left out, as it's proved elsewhere
lemma gv (S : Particles 38) (A) (h : ∀ ψ, S.IsState ψ → 0 ≤ A ψ ∧ A ψ ≤ (1444:ℝ)) :
    0 ≤ S.groundValue A ∧ S.groundValue A ≤ 1444 := by
  refine ⟨Real.sSup_nonneg' ⟨0,⟨1,one_pos,fun p s _ => (h p s).1⟩,le_rfl⟩,?_⟩
  --> ⊢ S.groundValue A ≤ 1444
  by_cases n : ∃ p, S.IsState p
  --> n : ∃ p, S.IsState p
  · refine Real.sSup_le ?_ (by norm_num)
    --> ⊢ ∀ x ∈ {a | ∃ ε > 0, ∀ (ψ : (Fin 38 → Space) → ℝ), S.IsState ψ → S.energy ψ ≤ S.groundEnergy + ε → a ≤ A ψ}, x ≤ 1444
    rintro a ⟨e,he,k⟩
    --> a e : ℝ;  he : e > 0
    --> k : ∀ (ψ : (Fin 38 → Space) → ℝ), S.IsState ψ → S.energy ψ ≤ S.groundEnergy + e → a ≤ A ψ  ⊢ a ≤ 1444
    obtain ⟨_,⟨p,s,rfl⟩,l⟩ := Real.lt_sInf_add_pos (Set.Nonempty.image S.energy (s:={p | S.IsState p}) n) he
    --> p : (Fin 38 → Space) → ℝ;  s : p ∈ {p | S.IsState p}
    --> l : S.energy p < sInf (S.energy '' {p | S.IsState p}) + e
    exact (k p s l.le).trans (h p s).2
  --> n : ¬∃ p, S.IsState p
  · simp [Particles.groundValue,not_exists.1 n,exists_gt]
lemma fin : 0 ≤ quantity ∧ quantity ≤ 1444 := by
  refine gv _ _ fun p s => ?_
  --> p : (Fin 38 → Space) → ℝ;  s : (molecule 38 19 nuclei).IsState p
  --> ⊢ 0 ≤ mean (fun x => ∑ i, ∑ j, sinc (0.74 * ‖x i - x j‖)) p ∧ mean (fun x => ∑ i, ∑ j, sinc (0.74 * ‖x i - x j‖)) p ≤ 1444
  have n := s.2.2.2
  --> n : ∫ (x : Fin 38 → Space), p x ^ 2 = 1
  have z (x : Fin 38 → Space) : 0 ≤ (∑ i, ∑ j, sinc (0.74*‖x i-x j‖))*p x^2 := by
    have := psd fun i => (0.74:ℝ) • x i
    --> this : 0 ≤ ∑ i, ∑ j, sinc ‖0.74 • x i - 0.74 • x j‖
    simp only [← smul_sub,norm_smul_of_nonneg (show (0:ℝ)≤0.74 by norm_num)] at this
    --> this : 0 ≤ ∑ x_1, ∑ x_2, sinc (0.74 * ‖x x_1 - x x_2‖)
    positivity
  refine ⟨integral_nonneg z, (integral_mono_of_nonneg (.of_forall z) ((integrable_of_integral_eq_one n).const_mul 1444) (.of_forall fun x => ?_)).trans (by rw [integral_const_mul,n,mul_one])⟩
  --> x : Fin 38 → Space
  --> ⊢ (fun x => (∑ i, ∑ j, sinc (0.74 * ‖x i - x j‖)) * p x ^ 2) x ≤ (fun x => 1444 * p x ^ 2) x
  refine mul_le_mul_of_nonneg_right ?_ (sq_nonneg _)
  --> ⊢ ∑ i, ∑ j, sinc (0.74 * ‖x i - x j‖) ≤ 1444
  exact (Finset.sum_le_sum fun i _ => Finset.sum_le_sum fun j _ => sinc_le_one _).trans (by norm_num)
end
theorem main : Facts → Claim (0) ∧ ¬Claim (1444.000000000001) :=
  fun _ => ⟨fin.1, fun h => absurd (le_trans h fin.2) (by norm_num)⟩
```
